# Energy of MgHe¹⁰⁺ with its nuclei 1.3 bohr apart: bounds proved in Lean

## Problem

I want rigorous lower and upper bounds on the ground-state energy of MgHe¹⁰⁺ with its nuclei 1.3 bohr apart, in hartree. It has 4 electrons, whose total spin is free. The Hamiltonian is the nonrelativistic Coulomb one, with fixed point nuclei, and the energy includes their repulsion. The Lean file below gives their positions in bohr.

## Result

The exact value is between -174.4305 and -149.81164. The bounds differ by 14% of the size of the lower one.

## The claim in Lean 4

```lean
import Mathlib

open MeasureTheory

abbrev Space := EuclideanSpace ℝ (Fin 3)

/-- `N` quantum particles: their masses, their potential energy, and a condition on their wave function. -/
structure Particles (N : ℕ) where
  mass : Fin N → ℝ
  potential : (Fin N → Space) → ℝ
  Allowed : ((Fin N → Space) → ℝ) → Prop

def Particles.IsState {N : ℕ} (S : Particles N) (ψ : (Fin N → Space) → ℝ) : Prop :=
  ContDiff ℝ (⊤ : ℕ∞) ψ ∧ HasCompactSupport ψ ∧ S.Allowed ψ ∧ ∫ x, ψ x ^ 2 = 1

noncomputable def kinetic {N : ℕ} (mass : Fin N → ℝ) (ψ : (Fin N → Space) → ℝ)
    (x : Fin N → Space) : ℝ :=
  ∑ i, ∑ k, fderiv ℝ ψ x (Pi.single i (EuclideanSpace.single k 1)) ^ 2 / (2 * mass i)

noncomputable def Particles.energy {N : ℕ} (S : Particles N) (ψ : (Fin N → Space) → ℝ) : ℝ :=
  ∫ x, (kinetic S.mass ψ x + S.potential x * ψ x ^ 2)

noncomputable def Particles.groundEnergy {N : ℕ} (S : Particles N) : ℝ :=
  sInf (S.energy '' {ψ | S.IsState ψ})

/-- The Pauli principle for electrons, of which the first `up` have spin up and the rest spin down. -/
def Pauli {N : ℕ} (up : ℕ) (ψ : (Fin N → Space) → ℝ) : Prop :=
  ∀ i j : Fin N, i ≠ j → (i.val < up ↔ j.val < up) → ∀ x, ψ (x ∘ Equiv.swap i j) = -ψ x

/-- The Coulomb energy of electrons at `x`, among nuclei given as (charge, position). -/
noncomputable def coulomb {N : ℕ} (nuclei : List (ℝ × Space)) (x : Fin N → Space) : ℝ :=
  ∑ i, ((∑ j ∈ Finset.Iio i, 1 / ‖x i - x j‖) - (nuclei.map fun n => n.1 / ‖x i - n.2‖).sum)

/-- The Coulomb repulsion of the nuclei, with each pair counted once. -/
noncomputable def nuclearRepulsion : List (ℝ × Space) → ℝ
  | [] => 0
  | n :: rest => (rest.map fun m => n.1 * m.1 / ‖n.2 - m.2‖).sum + nuclearRepulsion rest

/-- `N` electrons, `up` of them with spin up, among fixed nuclei. -/
noncomputable def molecule (N up : ℕ) (nuclei : List (ℝ × Space)) : Particles N where
  mass _ := 1
  potential x := coulomb nuclei x + nuclearRepulsion nuclei
  Allowed := Pauli up

/-- The same particles, with a further condition on their wave function. -/
def Particles.restrict {N : ℕ} (S : Particles N) (P : ((Fin N → Space) → ℝ) → Prop) : Particles N :=
  { S with Allowed := fun ψ => S.Allowed ψ ∧ P ψ }

/-- The same particles, with `V` added to their potential energy. -/
def Particles.perturb {N : ℕ} (S : Particles N) (V : (Fin N → Space) → ℝ) : Particles N :=
  { S with potential := fun x => S.potential x + V x }

/-- The energy levels, by the min-max principle. They are counted from 0, with multiplicity. -/
noncomputable def Particles.level {N : ℕ} (S : Particles N) (k : ℕ) : ℝ :=
  sInf {E | ∃ ψ : Fin (k + 1) → (Fin N → Space) → ℝ, ∀ c : Fin (k + 1) → ℝ, ∑ a, c a ^ 2 = 1 →
    S.IsState (∑ a, c a • ψ a) ∧ S.energy (∑ a, c a • ψ a) ≤ E}

noncomputable def mean {N : ℕ} (f ψ : (Fin N → Space) → ℝ) : ℝ :=
  ∫ x, f x * ψ x ^ 2

/-- The value of `A` in the ground state, or its least value if there are several: the lower limit of
`A ψ` as the energy of `ψ` tends to the lowest. -/
noncomputable def Particles.groundValue {N : ℕ} (S : Particles N) (A : ((Fin N → Space) → ℝ) → ℝ) : ℝ :=
  sSup {a | ∃ ε > 0, ∀ ψ, S.IsState ψ → S.energy ψ ≤ S.groundEnergy + ε → a ≤ A ψ}

noncomputable def nuclei : List (ℝ × Space) :=
  [(12, !₂[0, 0, -0.186]), (2, !₂[0, 0, 1.114])]

noncomputable def quantity : ℝ :=
  (molecule 4 2 nuclei).groundEnergy

def Claim (bound : ℝ) : Prop :=
  bound ≤ quantity
```

## Numerical facts

These assertions were checked in ball arithmetic. The proof assumes them, as the proposition `Facts` about exact real numbers, with their definitions in the namespace `Numerics`. A body of `...` stands for an array in the certificate.

```python
# Left out here: 40 repetitive lines, which define qm_avg_inv, qm_avg_inv_sq, qm_avg_sq_div, qm_avg_inv_inv, qm_eliminate, qm_choices, qm_swap, qm_perms, qm_perm, qm_perm_sign.

def ea(a: Nat, i: Nat) -> Real: ...
def ez(a: Nat, i: Nat) -> Real: ...
def ec(a: Nat) -> Real: ...
def eA(a: Nat, i: Nat, j: Nat) -> Real:
    return ea(a,i) if i == j else 0
def es(a: Nat, i: Nat, k: Nat) -> Real:
    return ez(a,i) if k == 2 else 0
def el(a: Nat, b: Nat, p: Nat) -> Real:
    @table(4,4)
    def B(i: Nat, j: Nat) -> Real:
        return eA(b,qm_perm(4,2,p,i),qm_perm(4,2,p,j))
    @table(4,3)
    def t(i: Nat, j: Nat) -> Real:
        return es(b,qm_perm(4,2,p,i),j)
    @table(4,4)
    def K0(i: Nat, j: Nat) -> Real:
        return eA(a,i,j)+B(i,j)
    @table(4,4)
    def K1(i: Nat, j: Nat) -> Real:
        return qm_eliminate(0,i,j,K0(i,j),K0(i,0),K0(0,j),K0(0,0))
    @table(4,4)
    def K2(i: Nat, j: Nat) -> Real:
        return qm_eliminate(1,i,j,K1(i,j),K1(i,1),K1(1,j),K1(1,1))
    @table(4,4)
    def K3(i: Nat, j: Nat) -> Real:
        return qm_eliminate(2,i,j,K2(i,j),K2(i,2),K2(2,j),K2(2,2))
    @table(4,4)
    def K4(i: Nat, j: Nat) -> Real:
        return qm_eliminate(3,i,j,K3(i,j),K3(i,3),K3(3,j),K3(3,3))
    @table(4,3)
    def m(i: Nat, j: Nat) -> Real:
        return sum(K4(i,k)*sum(eA(a,k,l)*es(a,l,j)+B(k,l)*t(l,j) for l in range(4)) for k in range(4))
    o = exp(sum(sum((es(a,i,k)-t(i,k))*sum(eA(a,i,j)*(m(j,k)-es(a,j,k)) for j in range(4)) for k in range(3)) for i in range(4)))*sqrt(pi**4/(K0(0,0)*K1(1,1)*K2(2,2)*K3(3,3)))**3
    def T(i: Nat) -> Real:
        return 3*sum(eA(a,i,j)*sum(K4(j,l)*B(i,l) for l in range(4)) for j in range(4))-2*sum(sum(eA(a,i,j)*(m(j,k)-es(a,j,k)) for j in range(4))**2 for k in range(3))
    def V(i: Nat) -> Real:
        return sum((qm_avg_inv(K4(i,i)-K4(i,j)-K4(j,i)+K4(j,j),sum((m(i,k)-m(j,k))**2 for k in range(3))) if j<i else 0) for j in range(4))-(12*qm_avg_inv(K4(i,i),m(i,0)**2+m(i,1)**2+(m(i,2)+0.186)**2)+2*qm_avg_inv(K4(i,i),m(i,0)**2+m(i,1)**2+(m(i,2)-1.114)**2))
    return o*(sum(T(i) for i in range(4))+sum(V(i) for i in range(4))+24/1.3+149.81164)
assert all(0<ea(a,i) for a in range(784) for i in range(4))
assert sum(sum(ec(a)*ec(b)*sum(qm_perm_sign(4,2,p)*el(a,b,p) for p in range(4)) for b in range(784)) for a in range(784))<0
```

The certificate's arrays, by value or by size: ea: 784 × 4; ez: 784 × 4; ec: 784.

## Proof

Comments that start with `-->` or `/->` are Lean's own output: what is new in the first goal and its hypotheses before the next tactic, apart from very long entries. In them, … is a subterm that hasn't changed since that goal or hypothesis was last shown.

```lean
-- Left out here: 1227 repetitive declarations (Config, unit, unitOf, …, pa).
section
noncomputable def pb (z:ℝ):ℝ := (21383874109*z^7/250000000 - 49344769683*z^6/125000000 + 303657415259*z^5/500000000 - 252200318689*z^4/812500000 + 11263318203*z^3/650000000 - 1034413009*z^2/32500000 - 100*z/169 - 10/13)
noncomputable def pW (z:ℝ):ℝ := (10875625585421*z^8/125000000000 - 8074580376553*z^7/15625000000 + 18013291206003*z^6/15625000000 - 18622901… (a table of numbers)
noncomputable def pK (z:ℝ):ℝ := (28557456883*z^6/2500000000 - 81043126131*z^5/1250000000 + 4964218500803*z^4/65000000000 - 30679009741*z^3/8125000000 - 7496369123*z^2/500000000 + 725493*z/50000 - 6277/32500)
lemma Wpos (z:ℝ) : 0<pW z := by
  have : pW z=(428589*z^4/500000 - 1577683*z^3/500000 + 725493*z^2/200000 - 6277*z/65000)^2+(1+(-3203/1000*z+(2147/1000)*z^2)^2+(398/125*z+(-2163/1000)*z^2)^2)^2 := by unfold pW; /-> ⊢ 10875625585421 * z ^ 8 / 125000000000 - 8074580376553 * z ^ 7 / 15625000000 + 18013291206003 * z ^ 6 / 15625000000 - 186229013570461 * z ^ 5 / 162500000000 + 116579980783573 * z ^ 4 / 260000000000 - 362413577561 * z ^ 3 / 6500000000 + 172394599979 * z ^ 2 / 4225000000 + 1 = … -/ ring
  rw [this]; /-> ⊢ 0 < (428589 * z ^ 4 / 500000 - 1577683 * z ^ 3 / 500000 + 725493 * z ^ 2 / 200000 - 6277 * z / 65000) ^ 2 + (1 + (-3203 / 1000 * z + 2147 / 1000 * z ^ 2) ^ 2 + (398 / 125 * z + -2163 / 1000 * z ^ 2) ^ 2) ^ 2 -/ positivity
set_option maxHeartbeats 4000000 in
lemma pol (z:ℝ) : pK z^2/2+2*|z-1.3| *pb z^2+12*|z| *pa z^2-16*z^2*pa z^2 ≤ 3223/1000*pW z^2 := by
  unfold pK pa pb pW
  rcases le_total z 0 with hh|hl
  · rw [abs_of_nonpos hh,abs_of_nonpos (by linarith)]
    (rcases le_total z (-1) with hh|hl; (have k {x y:ℝ} (hx:0≤x) (hy:0≤y) : … (the rest is mostly numbers)
noncomputable def cS (z:ℝ) := z*pa z/pW z
noncomputable def cC (z:ℝ) := (z-1.3)*pb z/pW z
lemma cs1 (z:ℝ) : cC z^2+cS z^2=1 := by
  have := Wpos z
  --> this : 0 < pW z
  unfold cC cS; field_simp; unfold pa pb pW; ring
lemma dpa (z:ℝ) : HasDerivAt pa (13932838222947*z^6/125000000000 - 154991340087*z^5/244140625 + 17254539668387*z^4/12500000000 - 53661660829461*z^3/40625000000 + 120908022956319*z^2/260000000000 - 5125094877*z/250000000 + 725493/100000) z := by
  have h := HasDerivAt.fun_sum (u:=Finset.range 9) fun i _ => (hasDerivAt_pow i z).const_mul (([-6277/32500, 725493/100000, -5125094877/500000000, 40302674318773/260000000000, -53661660829461/162500000000, 17254539668387/62500000000, -51663780029/488281250, 1990405460421/125000000000]:List ℝ).getD i 0)
  refine (h.congr_deriv ?_).congr_of_eventuallyEq (.of_forall fun y => ?_) <;> simp [Finset.sum_range_succ,pa] <;> ring
lemma dpb (z:ℝ) : HasDerivAt pb (149687118763*z^6/250000000 - 148034309049*z^5/62500000 + 303657415259*z^4/100000000 - 252200318689*z^3/203125000 + 33789954609*z^2/650000000 - 1034413009*z/16250000 - 100/169) z := by
  have h := HasDerivAt.fun_sum (u:=Finset.range 9) fun i _ => (hasDerivAt_pow i z).const_mul (([-10/13, -100/169, -1034413009/32500000, 11263318203/650000000, -252200318689/812500000, 303657415259/500000000, -49344769683/125000000, 21383874109/250000000]:List ℝ).getD i 0)
  refine (h.congr_deriv ?_).congr_of_eventuallyEq (.of_forall fun y => ?_) <;> simp [Finset.sum_range_succ,pb] <;> ring
lemma dpW (z:ℝ) : HasDerivAt pW (10875625585421*z^7/15625000000 - 56522062635871*z^6/15625000000 + 54039873618009*z^5/7812500000 - 186229013570461*z^4/32500000000 + 116579980783573*z^3/65000000000 - 1087240732683*z^2/6500000000 + 172394599979*z/2112500000) z := by
  have h := HasDerivAt.fun_sum (u:=Finset.range 9) fun i _ => (hasDerivAt_pow i z).const_mul (([1, 0, 172394599979/4225000000, -362413577561/6500000000, 116579980783573/260000000000, -186229013570461/162500000000, 18013291206003/15625000000, -8074580376553/15625000000, 10875625585421/125000000000]:List ℝ).getD i 0)
  refine (h.congr_deriv ?_).congr_of_eventuallyEq (.of_forall fun y => ?_) <;> simp [Finset.sum_range_succ,pW] <;> ring
lemma dS (z:ℝ) : HasDerivAt cS (cC z*(pK z/pW z)) z := by
  have := Wpos z
  --> this : 0 < pW z
  refine (((hasDerivAt_id' z).fun_mul (dpa z)).fun_div (dpW z) this.ne').congr_deriv ?_
  simp only [cC,cS]; field_simp; simp only [pa,pb,pW,pK]; ring
@[fun_prop] lemma smS : ContDiff ℝ (⊤:ℕ∞) cS :=
  ContDiff.div (by unfold pa; fun_prop) (by unfold pW; fun_prop) fun z => (Wpos z).ne'
lemma dC (z:ℝ) : HasDerivAt cC (-cS z*(pK z/pW z)) z := by
  have := Wpos z
  --> this : 0 < pW z
  refine ((((hasDerivAt_id' z).sub_const 1.3).fun_mul (dpb z)).fun_div (dpW z) this.ne').congr_deriv ?_
  simp only [cC,cS]; field_simp; simp only [pa,pb,pW,pK]; ring
@[fun_prop] lemma smC : ContDiff ℝ (⊤:ℕ∞) cC :=
  ContDiff.div (by unfold pb; fun_prop) (by unfold pW; fun_prop) fun z => (Wpos z).ne'
end

-- Module Up
def Up.Facts : Prop :=
  (∀ «a» : ℕ, «a» < (784 : ℕ) → (∀ «i» : ℕ, «i» < (4 : ℕ) → ((0 : ℝ) < (Numerics.«ea» «a» «i»)))) ∧
  ((∑ «a» ∈ Finset.range (784 : ℕ), (∑ «b» ∈ Finset.range (784 : ℕ), (((Numerics.«ec» «a») * (Numerics.«ec» «b»)) * (∑ «p» ∈ Finset.range (4 : ℕ), ((Numerics.«qm_perm_sign» (4 : ℕ) (2 : ℕ) «p») * (Numerics.«el» «a» «b» «p»)))))) < (0 : ℝ)) ∧
  True
section
section
open QM QM.ECG Numerics Finset
lemma nrep : nuclearRepulsion nuclei = 24/1.3 := …  -- left out, as it's much like another proof
noncomputable def GG (a:ℕ) := gauss (square 4 (eA a)) (points 4 (es a))
lemma elem (a b p:ℕ) (ha:(square 4 (eA a)).PosDef) (hb:(square 4 (eA b)).PosDef) :
    el a b p = form (molecule 4 2 nuclei) (GG a) (fun x => GG b (x ∘ (spinPerm 4 2 p).symm)) + 149.81164 * ∫ x, GG a x * GG b (x ∘ (spinPerm 4 2 p).symm) := by
  obtain ⟨hB,e⟩ := permute_tables hb (spinPerm_val (up:=2) p) (es b)
  --> hB : (square 4 fun i j => eA b (qm_perm 4 2 p i) (qm_perm 4 2 p j)).PosDef
  --> e : ∀ (x : Fin 4 → Space), gauss (square 4 (eA b)) (points 4 (es b)) (x ∘ ⇑(Equiv.symm (spinPerm 4 2 p))) = gauss (square 4 fun i j => eA b (qm_perm 4 2 p i) (qm_perm 4 2 p j)) (points 4 fun i => es b (qm_perm 4 2 p i)) x
  simp only [GG,e]
  --> ⊢ el a b p = (form (molecule 4 2 nuclei) (gauss (square 4 (eA a)) (points 4 (es a))) fun x => gauss (square 4 fun i j => eA b (qm_perm 4 2 p i) (qm_perm 4 2 p j)) (points 4 fun i => es b (qm_perm 4 2 p i)) x) + 149.81164 * ∫ (x : Config 4), gauss (square 4 (eA a)) (points 4 (es a)) x * gauss (square 4 fun i j => eA b (qm_perm 4 2 p i) (qm_perm 4 2 p j)) (points 4 fun i => es b (qm_perm 4 2 p i)) x
  rw [form_gauss (regular_molecule 4 2 nuclei).weight ha hB,integral_gauss_mul ha hB,avg_molecule (ha.add hB).inv,nrep]
  unfold el
  extract_lets B t K0 K1 K2 K3 K4 m o T V
  --> B t K0 K1 K2 K3 K4 m : ℕ → ℕ → ℝ;  o : ℝ;  T V : ℕ → ℝ  ⊢ (long)
  obtain ⟨h1,h2,h3,h4⟩ := of_tables (B:=B) ha hB (es a) t K0 K4 m rfl rfl rfl
  --> h1 : (square 4 (eA a) + square 4 B)⁻¹ = square 4 K4
  --> h2 : centre (square 4 (eA a)) (square 4 B) (points 4 (es a)) (points 4 t) = points 4 m
  --> h3 : overlap (square 4 (eA a)) (square 4 B) (points 4 (es a)) (points 4 t) = Real.exp (∑ i ∈ range 4, ∑ k ∈ range 3, (es a i k - t i k) * ∑ j ∈ range 4, eA a i j * (m j k - es a j k)) * √(Real.pi ^ 4 / ∏ k ∈ range 4, eliminate K0 k k k) ^ 3
  --> h4 : ∀ (i : Fin 4), kineticRatio (square 4 (eA a)) (square 4 B) (points 4 (es a)) (points 4 t) i = 3 * ∑ j ∈ range 4, eA a (↑i) j * ∑ l ∈ range 4, K4 j l * B (↑i) l - 2 * ∑ k ∈ range 3, (∑ j ∈ range 4, eA a (↑i) j * (m j k - es a j k)) ^ 2
  --> ⊢ (long)
  have h5 : overlap (square 4 (eA a)) (square 4 B) (points 4 (es a)) (points 4 t)=o := by
    rw [h3]; simp only [prod_range_succ,prod_range_zero,one_mul]; /-> ⊢ Real.exp (∑ i ∈ range 4, ∑ k ∈ range 3, (es a i k - t i k) * ∑ j ∈ range 4, eA a i j * (m j k - es a j k)) * √(Real.pi ^ 4 / (eliminate K0 0 0 0 * eliminate K0 1 1 1 * eliminate K0 2 2 2 * eliminate K0 3 3 3)) ^ 3 = o -/ rfl
  have h6 (i:Fin 4) : kineticRatio (square 4 (eA a)) (square 4 B) (points 4 (es a)) (points 4 t) i=T i := h4 i
  have alg (x y x' y' r u:ℝ) (h:x=x') (g:y=y') : o*(x+y+r+u)=o*(x'+(y'+r))+u*o := by rw [h,g]; /-> ⊢ o * (x' + y' + r + u) = o * (x' + (y' + r)) + u * o -/ ring
  erw [h5,h1,h2]
  apply alg
  --> ⊢ ∑ i ∈ range 4, T i = ∑ i, kineticRatio (square 4 (eA a)) … (points 4 (es a)) … i / (molecule 4 2 nuclei).mass i
  · rw [sum_range]; /-> ⊢ ∑ i, T ↑i = … -/ exact sum_congr rfl fun i _ => (h6 i).symm.trans (div_one _).symm
  --> ⊢ ∑ i ∈ range 4, V i = ∑ i, (∑ j < i, qm_avg_inv (square 4 K4 i i - square 4 K4 i j - square 4 K4 j i + square 4 K4 j j) (‖points 4 m i - points 4 m j‖ ^ 2) - (List.map (fun n => n.1 * qm_avg_inv (square 4 K4 i i) (‖points 4 m i - n.2‖ ^ 2)) nuclei).sum)
  rw [sum_range]; refine sum_congr rfl fun i _ => ?_
  --> i : Fin 4;  x✝ : i ∈ univ
  --> ⊢ V ↑i = ∑ j < i, qm_avg_inv (square 4 K4 i i - square 4 K4 i j - square 4 K4 j i + square 4 K4 j j) (‖points 4 m i - points 4 m j‖ ^ 2) - (List.map (fun n => n.1 * qm_avg_inv (square 4 K4 i i) (‖points 4 m i - n.2‖ ^ 2)) nuclei).sum
  rw [show Iio i=univ.filter (fun j => j < i) by ext; simp,sum_filter]
  --> ⊢ V ↑i = (∑ a, if a < i then qm_avg_inv (square 4 K4 i i - square 4 K4 i a - square 4 K4 a i + square 4 K4 a a) (‖points 4 m i - points 4 m a‖ ^ 2) else 0) - …
  simp [V,sum_range,nuclei,EuclideanSpace.norm_sq_eq,Fin.sum_univ_three,points,square]
lemma upper (h:Up.Facts) : ¬Claim (-149.81164) := by
  have R := regular_molecule 4 2 nuclei
  --> R : Regular (molecule 4 2 nuclei)
  have P a (ha:a∈range 784) : (square 4 (eA a)).PosDef := by
    have : square 4 (eA a)=Matrix.diagonal fun i:Fin 4 => ea a i := by
      ext i j; /-> i j : Fin 4  ⊢ square 4 (eA a) i j = Matrix.diagonal (fun i => ea a ↑i) i j -/ simp [square,eA,Matrix.diagonal,Fin.ext_iff]
    rw [this]; /-> ⊢ (Matrix.diagonal fun i => ea a ↑i).PosDef -/ exact .diagonal fun i => h.1 a (by simpa using ha) i (by simp)
  have T a ha : Trial (GG a) := trial_gauss (P a ha) _
  have A a ha := trial_antisym 2 (T a ha)
  --> A : ∀ a ∈ range 784, Trial (antisym 2 (GG a))
  refine not_le.2 (R.groundEnergy_lt (φ:=fun x => ∑ a∈range 784,ec a*antisym 2 (GG a) x) ((smoothable_pauli 2).admits ?_ ?_) ?_)
  --> ⊢ Trial fun x => ∑ a ∈ range 784, ec a * antisym 2 (GG a) x
  · apply Trial.sum; intro a ha; have := T a ha; /-> a : ℕ;  ha : a ∈ range 784;  this : Trial (GG a)  ⊢ Trial fun x => ec a * antisym 2 (GG a) x -/ fun_prop
  --> ⊢ Pauli 2 fun x => ∑ a ∈ range 784, ec a * antisym 2 (GG a) x
  · intro i j n s x
    --> i j : Fin 4;  n : i ≠ j;  s : ↑i < 2 ↔ ↑j < 2;  x : Fin 4 → Space
    --> ⊢ (fun x => …) (x ∘ ⇑(Equiv.swap i j)) = -(fun x => ∑ a ∈ range 784, ec a * antisym 2 (GG a) x) x
    simp only [pauli_antisym 2 _ i j n s x,mul_neg,sum_neg_distrib]
  --> ⊢ ((molecule 4 2 nuclei).energy fun x => ∑ a ∈ range 784, ec a * antisym 2 (GG a) x) < -149.81164 * ∫ (x : Config 4), (∑ a ∈ range 784, ec a * antisym 2 (GG a) x) ^ 2
  simp only [sq]
  --> ⊢ … < -149.81164 * ∫ (x : Config 4), … * ∑ a ∈ range 784, ec a * antisym 2 (GG a) x
  rw [←form_self,form_sum_sum R.weight _ _ _ _ A A,integral_sum_mul_sum _ _ _ _ (fun a ha b hb => by have := T a ha; have := T b hb; fun_prop),neg_mul,lt_neg_iff_add_neg]
  --> ⊢ ∑ i ∈ range 784, ∑ j ∈ range 784, ec i * form (molecule 4 2 nuclei) (antisym 2 (GG i)) (antisym 2 (GG j)) * ec j + 149.81164 * ∑ i ∈ range 784, ∑ j ∈ range 784, (ec i * ∫ (x : Config 4), antisym 2 (GG i) x * antisym 2 (GG j) x) * ec j < 0
  refine lt_of_eq_of_lt ?_ (mul_neg_of_pos_of_neg (four_pos) h.2.1)
  --> ⊢ … = 4 * ∑ a ∈ range 784, ∑ b ∈ range 784, ec a * ec b * ∑ p ∈ range 4, qm_perm_sign 4 2 p * el a b p
  iterate 2 (rw [mul_sum,mul_sum,←sum_add_distrib]; refine sum_congr rfl fun _ _ => ?_)
  --> x✝³ : ℕ;  x✝² : x✝³ ∈ range 784;  x✝¹ : ℕ;  x✝ : x✝¹ ∈ range 784
  --> ⊢ ec x✝³ * form (molecule 4 2 nuclei) (antisym 2 (GG x✝³)) (antisym 2 (GG x✝¹)) * ec x✝¹ + 149.81164 * ((ec x✝³ * ∫ (x : Config 4), antisym 2 (GG x✝³) x * antisym 2 (GG x✝¹) x) * ec x✝¹) = 4 * (ec x✝³ * ec x✝¹ * ∑ p ∈ range 4, qm_perm_sign 4 2 p * el x✝³ x✝¹ p)
  rename_i a ha b hb
  --> a : ℕ;  ha : a ∈ range 784;  b : ℕ;  hb : b ∈ range 784
  --> ⊢ ec a * form (molecule 4 2 nuclei) (antisym 2 (GG a)) (antisym 2 (GG b)) * ec b + 149.81164 * ((ec a * ∫ (x : Config 4), antisym 2 (GG a) x * antisym 2 (GG b) x) * ec b) = 4 * (ec a * ec b * ∑ p ∈ range 4, qm_perm_sign 4 2 p * el a b p)
  rw [form_antisym R.weight (fun _ _ => rfl) (fun _ _ => molecule_potential_comp _ _ _) (T a ha) (T b hb),integral_antisym (Decays₂.memLp (by have := T a ha; fun_prop)) (Decays₂.memLp (by have := T b hb; /-> this : Trial (GG b)  ⊢ Decays₂ (GG b) -/ fun_prop))]
  --> ⊢ ec a * (↑(qm_perms 4 2) * ∑ p ∈ range (qm_perms 4 2), qm_perm_sign 4 2 p * form (molecule 4 2 nuclei) (GG a) fun x => GG b (x ∘ ⇑(Equiv.symm (spinPerm 4 2 p)))) * ec b + 149.81164 * (ec a * (↑(qm_perms 4 2) * ∑ p ∈ range (qm_perms 4 2), qm_perm_sign 4 2 p * ∫ (x : Config 4), GG a x * GG b (x ∘ ⇑(Equiv.symm (spinPerm 4 2 p)))) * ec b) = …
  simp only [show qm_perms 4 2=4 by simp [qm_perms,qm_choices],elem a b _ (P a ha) (P b hb),sum_range_succ,sum_range_zero]
  push_cast; ring
end
end

-- Module Main
theorem Facts.Up (h : _root_.Facts) : Up.Facts :=
  ⟨h.1, h.2.1, trivial⟩
section
open QM
lemma pw (z r s:ℝ) (hr:|z| ≤ r) (hs:|z-1.3| ≤ s) : (pK z/pW z)^2/2+2*(cC z^2/s)+12*(cS z^2/r)-16*cS z^2 ≤ (3223/1000) := by
  have k (a b r:ℝ) (h:|a| ≤ r) : (a*b/pW z)^2/r ≤ |a| *(b/pW z)^2 := by
    apply div_le_of_le_mul₀ ((abs_nonneg _).trans h) (by positivity)
    --> ⊢ (a * b / pW z) ^ 2 ≤ |a| * (b / pW z) ^ 2 * r
    rw [mul_div_assoc,mul_pow,←sq_abs a]
    --> ⊢ |a| ^ 2 * (b / pW z) ^ 2 ≤ |a| * (b / pW z) ^ 2 * r
    linarith [mul_le_mul_of_nonneg_left h (show 0 ≤ |a| *(b/pW z)^2 by positivity)]
  have h := (div_le_iff₀ (pow_pos (Wpos z) 2)).2 (pol z)
  --> h : (pK z ^ 2 / 2 + 2 * |z - 1.3| * pb z ^ 2 + 12 * |z| * pa z ^ 2 - 16 * z ^ 2 * pa z ^ 2) / pW z ^ 2 ≤ 3223 / 1000
  unfold cC cS
  --> ⊢ (pK z / pW z) ^ 2 / 2 + 2 * (((z - 1.3) * pb z / pW z) ^ 2 / s) + 12 * ((z * pa z / pW z) ^ 2 / r) - 16 * (z * pa z / pW z) ^ 2 ≤ 3223 / 1000
  linear_combination h+12*k _ (pa z) _ hr+2*k _ (pb z) _ hs
noncomputable def nA : Space := !₂[0,0,-0.186]
noncomputable def nB : Space := !₂[0,0,1.114]
noncomputable def vv (x:Space) := -12/‖x-nA‖+ -2/‖x-nB‖
noncomputable def xC (x:Space) := cC (x 2+0.186)
noncomputable def xS (x:Space) := cS (x 2+0.186)
noncomputable def ph (x:Space) := hydrogenState 12 (0,0,0) (x-nA)
lemma oneb (u:Space→ℝ) (hu:Test u) : (-18-(3223/1000))*∫ x,u x^2  ≤  form₁ vv u u+54*(∫ x,ph x*xC x*u x)^2 := by
  obtain ⟨f,ef⟩ : ∃ f,f=fun x => xC x*u x := ⟨_,rfl⟩
  obtain ⟨g,eg⟩ : ∃ f,f=fun x => xS x*u x := ⟨_,rfl⟩
  have hf : Test f := ef ▸ ⟨.mul (smC.comp (by fun_prop)) hu.smooth,hu.compact.mul_left⟩
  have hg : Test g := eg ▸ ⟨.mul (smS.comp (by fun_prop)) hu.smooth,hu.compact.mul_left⟩
  have a := hydrogen_shells (Z:=12) (by norm_num) nA 1 hf
  --> a : (bohrLevel 12 1 * ∫ (x : Space), f x ^ 2) - ∑ q ∈ hydrogenShells 1, (bohrLevel 12 1 - bohrLevel 12 (q.2.2 + q.1)) * (∫ (x : Space), hydrogenState 12 q (x - nA) * f x) ^ 2 ≤ form₁ (fun x => -12 / ‖x - nA‖) f f
  have b := hydrogen_shells (Z:=2) (by norm_num) nB 0 hg
  --> b : (bohrLevel 2 0 * ∫ (x : Space), g x ^ 2) - ∑ q ∈ hydrogenShells 0, (bohrLevel 2 0 - bohrLevel 2 (q.2.2 + q.1)) * (∫ (x : Space), hydrogenState 2 q (x - nB) * g x) ^ 2 ≤ form₁ (fun x => -2 / ‖x - nB‖) g g
  rw [sum_hydrogenShells] at a b
  --> a : … - ∑ l ∈ Finset.range 1, ∑ k ∈ Finset.range (2 * l + 1), ∑ j ∈ Finset.range (1 - l), (bohrLevel 12 1 - bohrLevel 12 ((l, ↑k - ↑l, j).2.2 + (l, ↑k - ↑l, j).1)) * (∫ (x : Space), hydrogenState 12 (l, ↑k - ↑l, j) (x - nA) * f x) ^ 2 ≤ form₁ (fun x => -12 / ‖x - nA‖) f f
  --> b : … - ∑ l ∈ Finset.range 0, ∑ k ∈ Finset.range (2 * l + 1), ∑ j ∈ Finset.range (0 - l), (bohrLevel 2 0 - bohrLevel 2 ((l, ↑k - ↑l, j).2.2 + (l, ↑k - ↑l, j).1)) * (∫ (x : Space), hydrogenState 2 (l, ↑k - ↑l, j) (x - nB) * g x) ^ 2 ≤ form₁ (fun x => -2 / ‖x - nB‖) g g
  norm_num [bohrLevel] at a b
  --> a : -(18 * ∫ (x : Space), f x ^ 2) ≤ form₁ (fun x => -12 / ‖x - nA‖) f f + 54 * (∫ (x : Space), hydrogenState 12 (0, 0, 0) (x - nA) * f x) ^ 2
  --> b : -(2 * ∫ (x : Space), g x ^ 2) ≤ form₁ (fun x => -2 / ‖x - nB‖) g g
  have e : (∫ x,ph x*xC x*u x)=∫ x,hydrogenState 12 (0,0,0) (x-nA)*f x := by simp only [ef,ph,mul_assoc]
  have D (F G:ℝ→ℝ) (h:∀ z,HasDerivAt F (G z) z) (k:Fin 3) (x:Space) : pd (unit k) (fun x:Space => F (x 2+0.186)*u x) x=G (x 2+0.186)*(if 2=k then 1 else 0)*u x+F (x 2+0.186)*pd (unit k) u x := by
    have : Differentiable ℝ F := fun z => (h z).differentiableAt
    rw [pd_mul (by fun_prop) (hu.smooth.differentiable (by simp) x),pd_comp (f:=fun x:Space => x 2) ((h _).comp_add_const (x 2) 0.186) (by fun_prop),pd_coord]
  have c : form₁ (fun x => -12/‖x-nA‖) f f+form₁ (fun x => -2/‖x-nB‖) g g+18*(∫ x,f x^2)+2*(∫ x,g x^2)  ≤  form₁ vv u u+(18+(3223/1000))*∫ x,u x^2 := by
    simp only [form₁,vv,←integral_const_mul]
    --> ⊢ (((∫ (x : Space), ∑ k, pd (unit k) f x * pd (unit k) f x / 2 + -12 / ‖x - nA‖ * (f x * f x)) + ∫ (x : Space), ∑ k, pd (unit k) g x * pd (unit k) g x / 2 + -2 / ‖x - nB‖ * (g x * g x)) + ∫ (a : Space), 18 * f a ^ 2) + ∫ (a : Space), 2 * g a ^ 2 ≤ (∫ (x : Space), ∑ k, pd (unit k) u x * pd (unit k) u x / 2 + (-12 / ‖x - nA‖ + -2 / ‖x - nB‖) * (u x * u x)) + ∫ (a : Space), (18 + 3223 / 1000) * u a ^ 2
    iterate 4 rw [←integral_add (by fun_prop) (by fun_prop)]
    --> ⊢ ∫ (a : Space), ∑ k, pd (unit k) f a * pd (unit k) f a / 2 + -12 / ‖a - nA‖ * (f a * f a) + (∑ k, pd (unit k) g a * pd (unit k) g a / 2 + -2 / ‖a - nB‖ * (g a * g a)) + 18 * f a ^ 2 + 2 * g a ^ 2 ≤ ∫ (a : Space), ∑ k, pd (unit k) u a * pd (unit k) u a / 2 + (-12 / ‖a - nA‖ + -2 / ‖a - nB‖) * (u a * u a) + (18 + 3223 / 1000) * u a ^ 2
    refine integral_mono (by fun_prop) (by fun_prop) fun x => ?_
    --> x : Space
    --> ⊢ ∑ k, pd (unit k) f x * pd (unit k) f x / 2 + -12 / ‖x - nA‖ * (f x * f x) + (∑ k, pd (unit k) g x * pd (unit k) g x / 2 + -2 / ‖x - nB‖ * (g x * g x)) + 18 * f x ^ 2 + 2 * g x ^ 2 ≤ ∑ k, pd (unit k) u x * pd (unit k) u x / 2 + (-12 / ‖x - nA‖ + -2 / ‖x - nB‖) * (u x * u x) + (18 + 3223 / 1000) * u x ^ 2
    have p := pw (x 2+0.186) ‖x-nA‖ ‖x-nB‖ (by simpa [nA] using PiLp.norm_apply_le (x-nA) 2) (by
      --> ⊢ |x.ofLp 2 + 0.186 - 1.3| ≤ ‖x - nB‖
      rw [show x 2+0.186-1.3=x 2-1.114 by ring]; /-> ⊢ |x.ofLp 2 - 1.114| ≤ ‖x - nB‖ -/ simpa [nB] using PiLp.norm_apply_le (x-nB) 2)
    --> p : (pK (x.ofLp 2 + 0.186) / pW (x.ofLp 2 + 0.186)) ^ 2 / 2 + 2 * (cC (x.ofLp 2 + 0.186) ^ 2 / ‖x - nB‖) + 12 * (cS (x.ofLp 2 + 0.186) ^ 2 / ‖x - nA‖) - 16 * cS (x.ofLp 2 + 0.186) ^ 2 ≤ 3223 / 1000
    simp only [ef,eg,xC,xS,D _ _ dC,D _ _ dS,Fin.sum_univ_three,Fin.reduceEq,if_true,if_false]
    generalize x 2+0.186=z at p ⊢
    --> z : ℝ
    --> p : (pK z / pW z) ^ 2 / 2 + 2 * (cC z ^ 2 / ‖x - nB‖) + 12 * (cS z ^ 2 / ‖x - nA‖) - 16 * cS z ^ 2 ≤ 3223 / 1000
    --> ⊢ (long)
    linear_combination u x^2*p+((pd (unit 0) u x^2+pd (unit 1) u x^2+pd (unit 2) u x^2)/2+u x^2*((pK z/pW z)^2/2+18-12/‖x-nA‖-2/‖x-nB‖))*cs1 z
  rw [e]; /-> ⊢ … ≤ form₁ vv u u + 54 * (∫ (x : Space), hydrogenState 12 (0, 0, 0) (x - nA) * f x) ^ 2 -/ linarith
lemma lower : Claim (-174.4305) := by
  have R := regular_molecule 4 2 nuclei
  --> R : Regular (molecule 4 2 nuclei)
  refine R.le_groundEnergy_iff.2 fun ψ h P => ?_
  --> ψ : (Fin 4 → Space) → ℝ;  h : Test ψ;  P : (molecule 4 2 nuclei).Allowed ψ
  --> ⊢ -174.4305 * ∫ (x : Fin 4 → Space), ψ x ^ 2 ≤ (molecule 4 2 nuclei).energy ψ
  have m : (0,0,0)∈hydrogenShells 1 := by simp [hydrogenShells]
  have t := trial_hydrogenState (Z:=12) (by norm_num) m
  --> t : Trial (hydrogenState 12 (0, 0, 0))
  have r : Rapid ph := by unfold ph; /-> ⊢ Rapid fun x => hydrogenState 12 (0, 0, 0) (x - nA) -/ fun_prop
  have l x : (ph x*xC x)^2 ≤ ph x^2 := by
    rw [mul_pow]; apply mul_le_of_le_one_right (sq_nonneg _)
    --> ⊢ xC x ^ 2 ≤ 1
    exact (le_add_of_nonneg_right (sq_nonneg _)).trans (cs1 _).le
  have r' : Rapid fun x => ph x*xC x := ⟨r.measurable.mul (smC.continuous.measurable.comp (by fun_prop)),fun n => (r.decay n).imp fun C c x => le_trans (mul_le_mul_of_nonneg_left (sq_le_sq.1 (l x)) (by positivity)) (c x)⟩
  have n : ∫ x,(ph x*xC x)^2 ≤ 1 := by
    refine (integral_mono_of_nonneg (.of_forall fun x => sq_nonneg _) (by fun_prop) (.of_forall l)).trans ?_
    --> ⊢ ∫ (a : Space), ph a ^ 2 ≤ 1
    unfold ph
    --> ⊢ ∫ (a : Space), hydrogenState 12 (0, 0, 0) (a - nA) ^ 2 ≤ 1
    rw [integral_sub_right_eq_self (fun x => hydrogenState 12 (0,0,0) x^2)]
    --> ⊢ ∫ (x : Space), hydrogenState 12 (0, 0, 0) x ^ 2 ∂volume ≤ 1
    simpa [sq] using (hydrogenState_orthonormal (Z:=12) (by norm_num) m m).le
  have F s := filling_squares (t:={()}) (w:=fun _ => 54) (v:=vv) (e:= -18-(3223/1000)) s (by norm_num : 2 ≤ 4) P h (by unfold vv; fun_prop) (fun _ _ => r') (by simp) (fun u hu => by simpa only [Finset.sum_singleton] using oneb u hu)
  --> F : ∀ (s : ℕ), (↑(spinCount 4 2 s) * (-18 - 3223 / 1000) - ∑ a ∈ {()}, 54 * ∫ (y : Space), (ph y * xC y) ^ 2) * ∫ (x : Config 4), ψ x ^ 2 ≤ ∑ i with spin 2 i = s, ((∫ (x : Config 4), gradSqOf i ψ x) / 2 + ∫ (x : Config 4), vv (x i) * ψ x ^ 2)
  have a := add_spins (F 0) (F 1)
  --> a : ((↑(spinCount 4 2 0) * (-18 - 3223 / 1000) - ∑ a ∈ {()}, 54 * ∫ (y : Space), (ph y * xC y) ^ 2) * ∫ (x : Config 4), ψ x ^ 2) + (↑(spinCount 4 2 1) * (-18 - 3223 / 1000) - ∑ a ∈ {()}, 54 * ∫ (y : Space), (ph y * xC y) ^ 2) * ∫ (x : Config 4), ψ x ^ 2 ≤ ∑ i, ((∫ (x : Config 4), gradSqOf i ψ x) / 2 + ∫ (x : Config 4), vv (x i) * ψ x ^ 2)
  have w := R.weight
  --> w : Weight (molecule 4 2 nuclei).potential
  have I (i:Fin 4) : Integrable fun x:Config 4 => vv (x i)*ψ x^2 := by unfold vv; /-> ⊢ Integrable (fun x => (-12 / ‖x i - nA‖ + -2 / ‖x i - nB‖) * ψ x ^ 2) volume -/ fun_prop
  have b : (∑ i,∫ x,vv (x i)*ψ x^2)+24/1.3*(∫ x,ψ x^2) ≤ ∫ x,(molecule 4 2 nuclei).potential x*ψ x^2 := by
    have J := integrable_finsetSum Finset.univ fun i _ => I i
    --> J : Integrable (fun a => ∑ i, vv (a i) * ψ a ^ 2) volume
    rw [←integral_finsetSum _ fun i _ => I i,←integral_const_mul,←integral_add J (by fun_prop)]
    --> ⊢ ∫ (a : Config 4), ∑ i, vv (a i) * ψ a ^ 2 + 24 / 1.3 * ψ a ^ 2 ≤ …
    refine integral_mono (J.add (by fun_prop)) (by fun_prop) fun x => ?_
    --> x : Config 4
    --> ⊢ ∑ i, vv (x i) * ψ x ^ 2 + 24 / 1.3 * ψ x ^ 2 ≤ (molecule 4 2 nuclei).potential x * ψ x ^ 2
    simp only [←Finset.sum_mul,←add_mul,molecule,nrep,coulomb]
    --> ⊢ (∑ i, vv (x i) + 24 / 1.3) * ψ x ^ 2 ≤ (∑ i, (∑ j < i, 1 / ‖x i - x j‖ - (List.map (fun n => n.1 / ‖x i - n.2‖) nuclei).sum) + 24 / 1.3) * ψ x ^ 2
    gcongr with i
    --> i : Fin 4;  a✝ : i ∈ Finset.univ
    --> ⊢ vv (x i) ≤ ∑ j < i, 1 / ‖x i - x j‖ - (List.map (fun n => n.1 / ‖x i - n.2‖) nuclei).sum
    have : 0 ≤ ∑ j∈Finset.Iio i,1/‖x i-x j‖ := by positivity
    simp only [vv,nuclei,nA,nB,List.map,List.sum_cons,List.sum_nil]
    --> ⊢ -12 / ‖x i - !₂[0, 0, -0.186]‖ + -2 / ‖x i - !₂[0, 0, 1.114]‖ ≤ ∑ j < i, 1 / ‖x i - x j‖ - (12 / ‖x i - !₂[0, 0, -0.186]‖ + (2 / ‖x i - !₂[0, 0, 1.114]‖ + 0))
    linear_combination this
  rw [energy_eq w h.trial]
  --> ⊢ … ≤ ∑ i, (∫ (x : Config 4), gradSqOf i ψ x) / (2 * (molecule 4 2 nuclei).mass i) + ∫ (x : Fin 4 → Space), (molecule 4 2 nuclei).potential x * ψ x ^ 2
  simp only [show ∀ i,(molecule 4 2 nuclei).mass i=1 from fun _ => rfl,Fin.sum_univ_four,Finset.sum_singleton] at a b ⊢
  --> a : ((… - …) * ∫ (x : Config 4), ψ x ^ 2) + (… - …) * ∫ (x : Config 4), ψ x ^ 2 ≤ ((∫ (x : Config 4), gradSqOf 0 ψ x) / 2 + ∫ (x : Config 4), vv (x 0) * ψ x ^ 2) + ((∫ (x : Config 4), gradSqOf 1 ψ x) / 2 + ∫ (x : Config 4), vv (x 1) * ψ x ^ 2) + ((∫ (x : Config 4), gradSqOf 2 ψ x) / 2 + ∫ (x : Config 4), vv (x 2) * ψ x ^ 2) + ((∫ (x : Config 4), gradSqOf 3 ψ x) / 2 + ∫ (x : Config 4), vv (x 3) * ψ x ^ 2)
  --> b : ((((∫ (x : Fin 4 → Space), vv (x 0) * ψ x ^ 2) + ∫ (x : Fin 4 → Space), vv (x 1) * ψ x ^ 2) + ∫ (x : Fin 4 → Space), vv (x 2) * ψ x ^ 2) + ∫ (x : Fin 4 → Space), vv (x 3) * ψ x ^ 2) + … ≤ …
  --> ⊢ … ≤ (∫ (x : Config 4), gradSqOf 0 ψ x) / (2 * 1) + (∫ (x : Config 4), gradSqOf 1 ψ x) / (2 * 1) + (∫ (x : Config 4), gradSqOf 2 ψ x) / (2 * 1) + (∫ (x : Config 4), gradSqOf 3 ψ x) / (2 * 1) + …
  norm_num [spinCount] at a
  --> a : ((-(21223 / 500) - …) * ∫ (x : Config 4), ψ x ^ 2) + (-(21223 / 500) - …) * ∫ (x : Config 4), ψ x ^ 2 ≤ …
  have p : 0 ≤ ∫ x,ψ x^2 := by positivity
  linarith [mul_le_mul_of_nonneg_right n p]
theorem main : Facts → Claim (-174.4305) ∧ ¬Claim (-149.81164) :=
  fun h => ⟨lower,upper h.Up⟩
end
```
